# BSi¹⁶⁺: spin contact: bounds proved in Lean

## Problem

I want rigorous lower and upper bounds on the Fermi contact spin density in the lowest state of BSi¹⁶⁺ with its nuclei 0.9 bohr apart, among the states with 2 of the 3 spins up. That is the density of spin-up electrons less that of spin-down electrons at the boron nucleus at (0, 0, 0.663), in bohr⁻³. The Hamiltonian is the nonrelativistic Coulomb one, with fixed point nuclei, whose positions the Lean file below gives in bohr. If the lowest level is degenerate, I want the least value over its real wave functions.

## Result

The exact value is between -701.3 and 1402.61.

## The claim in Lean 4

```lean
import Mathlib

open MeasureTheory

abbrev Space := EuclideanSpace ℝ (Fin 3)

/-- `N` quantum particles: their masses, their potential energy, and a condition on their wave function. -/
structure Particles (N : ℕ) where
  mass : Fin N → ℝ
  potential : (Fin N → Space) → ℝ
  Allowed : ((Fin N → Space) → ℝ) → Prop

def Particles.IsState {N : ℕ} (S : Particles N) (ψ : (Fin N → Space) → ℝ) : Prop :=
  ContDiff ℝ (⊤ : ℕ∞) ψ ∧ HasCompactSupport ψ ∧ S.Allowed ψ ∧ ∫ x, ψ x ^ 2 = 1

noncomputable def kinetic {N : ℕ} (mass : Fin N → ℝ) (ψ : (Fin N → Space) → ℝ)
    (x : Fin N → Space) : ℝ :=
  ∑ i, ∑ k, fderiv ℝ ψ x (Pi.single i (EuclideanSpace.single k 1)) ^ 2 / (2 * mass i)

noncomputable def Particles.energy {N : ℕ} (S : Particles N) (ψ : (Fin N → Space) → ℝ) : ℝ :=
  ∫ x, (kinetic S.mass ψ x + S.potential x * ψ x ^ 2)

noncomputable def Particles.groundEnergy {N : ℕ} (S : Particles N) : ℝ :=
  sInf (S.energy '' {ψ | S.IsState ψ})

/-- The Pauli principle for electrons, of which the first `up` have spin up and the rest spin down. -/
def Pauli {N : ℕ} (up : ℕ) (ψ : (Fin N → Space) → ℝ) : Prop :=
  ∀ i j : Fin N, i ≠ j → (i.val < up ↔ j.val < up) → ∀ x, ψ (x ∘ Equiv.swap i j) = -ψ x

/-- The Coulomb energy of electrons at `x`, among nuclei given as (charge, position). -/
noncomputable def coulomb {N : ℕ} (nuclei : List (ℝ × Space)) (x : Fin N → Space) : ℝ :=
  ∑ i, ((∑ j ∈ Finset.Iio i, 1 / ‖x i - x j‖) - (nuclei.map fun n => n.1 / ‖x i - n.2‖).sum)

/-- The Coulomb repulsion of the nuclei, with each pair counted once. -/
noncomputable def nuclearRepulsion : List (ℝ × Space) → ℝ
  | [] => 0
  | n :: rest => (rest.map fun m => n.1 * m.1 / ‖n.2 - m.2‖).sum + nuclearRepulsion rest

/-- `N` electrons, `up` of them with spin up, among fixed nuclei. -/
noncomputable def molecule (N up : ℕ) (nuclei : List (ℝ × Space)) : Particles N where
  mass _ := 1
  potential x := coulomb nuclei x + nuclearRepulsion nuclei
  Allowed := Pauli up

/-- The same particles, with a further condition on their wave function. -/
def Particles.restrict {N : ℕ} (S : Particles N) (P : ((Fin N → Space) → ℝ) → Prop) : Particles N :=
  { S with Allowed := fun ψ => S.Allowed ψ ∧ P ψ }

/-- The same particles, with `V` added to their potential energy. -/
def Particles.perturb {N : ℕ} (S : Particles N) (V : (Fin N → Space) → ℝ) : Particles N :=
  { S with potential := fun x => S.potential x + V x }

/-- The energy levels, by the min-max principle. They are counted from 0, with multiplicity. -/
noncomputable def Particles.level {N : ℕ} (S : Particles N) (k : ℕ) : ℝ :=
  sInf {E | ∃ ψ : Fin (k + 1) → (Fin N → Space) → ℝ, ∀ c : Fin (k + 1) → ℝ, ∑ a, c a ^ 2 = 1 →
    S.IsState (∑ a, c a • ψ a) ∧ S.energy (∑ a, c a • ψ a) ≤ E}

noncomputable def mean {N : ℕ} (f ψ : (Fin N → Space) → ℝ) : ℝ :=
  ∫ x, f x * ψ x ^ 2

/-- The value of `A` in the ground state, or its least value if there are several: the lower limit of
`A ψ` as the energy of `ψ` tends to the lowest. -/
noncomputable def Particles.groundValue {N : ℕ} (S : Particles N) (A : ((Fin N → Space) → ℝ) → ℝ) : ℝ :=
  sSup {a | ∃ ε > 0, ∀ ψ, S.IsState ψ → S.energy ψ ≤ S.groundEnergy + ε → a ≤ A ψ}

/-- The ground state's mean of a singular function, given as the limit of `f a` as `a` falls to 0. -/
noncomputable def Particles.singularMean {N : ℕ} (S : Particles N)
    (f : ℝ → (Fin N → Space) → ℝ) : ℝ :=
  Filter.liminf (fun a => S.groundValue (mean (f a))) (nhdsWithin 0 (Set.Ioi 0))

/-- As `a` falls to 0, `spike a ‖y‖` tends to Dirac's delta function in three dimensions. -/
noncomputable def spike (a r : ℝ) : ℝ :=
  3 * a ^ 2 / (4 * Real.pi * Real.sqrt (r ^ 2 + a ^ 2) ^ 5)

/-- The sum of `g` over the electrons with spin up, less its sum over those with spin down. -/
noncomputable def spinSum {N : ℕ} (up : ℕ) (g : Space → ℝ) (x : Fin N → Space) : ℝ :=
  ∑ i : Fin N, if i.val < up then g (x i) else -g (x i)

noncomputable def nuclei : List (ℝ × Space) :=
  [(14, !₂[0, 0, -0.237]), (5, !₂[0, 0, 0.663])]

noncomputable def quantity : ℝ :=
  (molecule 3 2 nuclei).singularMean fun a => spinSum 2 fun y => spike a ‖y - !₂[0, 0, 0.663]‖

def Claim (bound : ℝ) : Prop :=
  bound ≤ quantity
```

No numerical facts are assumed, so `Facts` below is just `True`.

## Proof

Comments that start with `-->` or `/->` are Lean's own output: what is new in the first goal and its hypotheses before the next tactic, apart from very long entries. In them, … is a subterm that hasn't changed since that goal or hypothesis was last shown.

```lean
set_option maxHeartbeats 1600000
noncomputable section
open Filter Topology
abbrev X := Fin 3 → Space
abbrev Sm (f:X→ℝ) := ContDiff ℝ (⊤:ℕ∞) f
def ee (i k:Fin 3):X := Pi.single i (EuclideanSpace.single k 1)
def D (i k:Fin 3) (f:X→ℝ) (x:X) := fderiv ℝ f x (ee i k)
def G (i:Fin 3) (f:X→ℝ) (x:X) := ∑ k, D i k f x^2
structure T (u:X→ℝ):Prop where
 s : Sm u
 c : HasCompactSupport u
variable {u f g w:X→ℝ} {a b:ℝ} {i k:Fin 3} {x:X}
instance : (volume:Measure X).IsAddHaarMeasure := Measure.pi.isAddHaarMeasure _
lemma df (h:Sm f):Differentiable ℝ f := h.differentiable (by simp)
lemma dc (h:Sm f):Continuous (D i k f) := (h.continuous_fderiv (by simp)).clm_apply continuous_const
lemma G0 (i u x):0≤G i u x := by unfold G;/-> ⊢ 0 ≤ ∑ k, D i k u x ^ 2 -/ positivity
lemma dm (h:Sm f) (j:Sm g):D i k (fun x=>f x*g x) x=D i k f x*g x+f x*D i k g x := by
 simp [D,fderiv_fun_mul (df h x) (df j x)];/-> ⊢ f x * (fderiv ℝ g x) (ee i k) + g x * (fderiv ℝ f x) (ee i k) = (fderiv ℝ f x) (ee i k) * g x + f x * (fderiv ℝ g x) (ee i k) -/ ring
lemma dz (h:x∉tsupport u):u x=0 ∧ fderiv ℝ u x=0 := ⟨image_eq_zero_of_notMem_tsupport h,fderiv_of_notMem_tsupport ℝ h⟩
structure I (f:X→ℝ) (a:ℝ):Prop where
 i : Integrable f
 e : ∫ x,f x=a
lemma I.add (h:I f a) (j:I g b):I (fun x=>f x+g x) (a+b) := ⟨h.i.add j.i,by rw [integral_add h.i j.i,h.e,j.e]⟩
lemma I.m (h:I f a) (b:ℝ):I (fun x=>b*f x) (b*a) := ⟨h.i.const_mul b,by rw [integral_const_mul,h.e]⟩
lemma I.le (h:I f a) (j:I g b) (l:∀x,f x≤ g x):a≤ b := h.e ▸ j.e ▸ integral_mono h.i j.i l
lemma I.co (h:I f a) (l:∀x,f x=g x):I g a := funext l ▸ h
lemma Is {f:Fin 3→X→ℝ} {a:Fin 3→ℝ} (h:∀k,I (f k) (a k)):I (fun x=>∑k,f k x) (∑k,a k) := by
 simpa only [Fin.sum_univ_three] using ((h 0).add (h 1)).add (h 2)
lemma T.int (h:T u) (c:Continuous f) (z:∀x,u x=0 ∧ fderiv ℝ u x=0→f x=0):Integrable f :=
 c.integrable_of_hasCompactSupport (HasCompactSupport.intro h.c fun x n=>z x (dz n))
lemma T.m (h:T u) (c:Continuous w):I (fun x=>w x*u x^2) (mean w u) :=
 ⟨h.int (c.mul (h.s.continuous.pow 2)) (by intro x z;simp [z]),rfl⟩
def N (u:X→ℝ) := ∫x,u x^2
lemma T.n (h:T u):I (fun x=>u x^2) (N u) := ⟨h.int (h.s.continuous.pow 2) (by intro x z;simp [z]),rfl⟩
def K (i:Fin 3) (w u:X→ℝ) := ∫x,w x*G i u x
lemma T.kk (h:T u) (i) (c:Continuous w):I (fun x=>w x*G i u x) (K i w u) :=
 ⟨h.int (c.mul (continuous_finset_sum _ fun k _=>(dc h.s).pow 2)) (by intro x z;simp [G,D,z]),rfl⟩
lemma T.gg (h:T u) (i):I (G i u) (K i (fun _=>1) u) := (h.kk i continuous_const).co (by simp)
lemma T.mul (h:T u) (s:Sm w):T (fun x=>w x*u x) := ⟨s.mul h.s,h.c.mul_left⟩
lemma ibp (h:T u) (s:Sm g) (i k):I (fun x=>D i k g x*u x^2+2*g x*u x*D i k u x) 0 := by
 have t:=(h.mul h.s).mul s
 --> t : T fun x => g x * (u x * u x)
 have j:Integrable (D i k fun x=>g x*(u x*u x)) := t.int (dc t.s) (by intro x z;/-> x : X;  z : g x * (u x * u x) = 0 ∧ fderiv ℝ (fun x => g x * (u x * u x)) x = 0  ⊢ D i k (fun x => g x * (u x * u x)) x = 0 -/ simp [D,z.2])
 have e:=integral_mul_fderiv_eq_neg_fderiv_mul_of_integrable (μ:=volume) (f:=fun _:X=>(1:ℝ)) (g:=fun x=>g x*(u x*u x)) (v:=ee i k) (by simp) (j.const_mul 1) ((t.int t.s.continuous fun _ z=>z.1).const_mul 1) (by intros;fun_prop) (fun x _=>df t.s x)
 --> e : ∫ (x : X), 1 * (fderiv ℝ (fun x => g x * (u x * u x)) x) (ee i k) = -∫ (x : X), (fderiv ℝ (fun x => 1) x) (ee i k) * (g x * (u x * u x))
 refine (I.mk j (by simpa [D] using e)).co fun x=>?_
 --> x : X  ⊢ D i k (fun x => g x * (u x * u x)) x = D i k g x * u x ^ 2 + 2 * g x * u x * D i k u x
 rw [dm s (h.s.mul h.s),dm h.s h.s];/-> ⊢ D i k g x * (u x * u x) + g x * (D i k u x * u x + u x * D i k u x) = … -/ ring
lemma dl (s:Sm f) (h:HasDerivAt (fun t:ℝ=>f (x+t•ee i k)) a 0):D i k f x=a :=
 HasDerivAt.unique ((df s x).hasFDerivAt.hasLineDerivAt (ee i k)) h
structure Y (i:Fin 3) (y:X→Space):Prop where
 s : ContDiff ℝ (⊤:ℕ∞) y
 l : ∀x k (t:ℝ),y (x+t•ee i k)=y x+t•EuclideanSpace.single k 1
variable {y:X→Space}
lemma yc (i) (c:Space):Y i (fun x=>x i-c) := ⟨by fun_prop,by intros;simp [ee];/-> x✝ : X;  t✝ : ℝ  ⊢ x✝ i + t✝ • EuclideanSpace.single k✝ 1 - c = x✝ i - c + t✝ • EuclideanSpace.single k✝ 1 -/ abel⟩
def R (a:ℝ) (y:X→Space) (x:X) := (√(‖y x‖^2+a^2))⁻¹
lemma ns (v:Space):‖v‖^2=v 0^2+v 1^2+v 2^2 := by simp [EuclideanSpace.norm_sq_eq,Fin.sum_univ_three]
lemma rp (p:0<a) (y x):0<R a y x := by unfold R;/-> ⊢ 0 < (√(‖y x‖ ^ 2 + a ^ 2))⁻¹ -/ positivity
lemma re (p:0<a) (y x):R a y x^2*(‖y x‖^2+a^2)=1 := by
 rw [R,inv_pow,Real.sq_sqrt (by positivity)];/-> ⊢ (‖y x‖ ^ 2 + a ^ 2)⁻¹ * (‖y x‖ ^ 2 + a ^ 2) = 1 -/ field_simp
lemma rl (p:0<a) (y x):R a y x^2*‖y x‖^2≤1 := by nlinarith [re p y x,sq_nonneg (R a y x*a)]
lemma r1 (p:0<a) (y x):R a y x*‖y x‖≤1 := by nlinarith [rl p y x,sq_nonneg (R a y x*‖y x‖-1)]
lemma Y.r (h:Y i y) (p:0<a):Sm (R a y) :=
 (((h.s.norm_sq ℝ).add contDiff_const).sqrt fun x=>by positivity).inv fun x=>by positivity
lemma Y.kk (h:Y i y) (k):Sm (fun x=>y x k) := contDiff_euclidean.1 h.s k
lemma Y.dk (h:Y i y):D i k (fun x=>y x k) x=1 := by
 apply dl (h.kk k);/-> ⊢ HasDerivAt (fun t => (y (x + t • ee i k)).ofLp k) 1 0 -/ simpa [h.l] using (hasDerivAt_id' (0:ℝ)).const_add (y x k)
lemma Y.dr (h:Y i y) (p:0<a):D i k (R a y) x= -y x k*R a y x^3 := by
 apply dl (h.r p)
 --> ⊢ HasDerivAt (fun t => R a y (x + t • ee i k)) (-(y x).ofLp k * R a y x ^ 3) 0
 have d:=((((hasDerivAt_id' (0:ℝ)).smul_const (EuclideanSpace.single k (1:ℝ))).const_add (y x)).norm_sq.add_const (a^2))
 --> d : HasDerivAt (fun x_1 => ‖y x + x_1 • EuclideanSpace.single k 1‖ ^ 2 + a ^ 2) (2 * inner ℝ (y x + 0 • EuclideanSpace.single k 1) (1 • EuclideanSpace.single k 1)) 0
 simp only [R,h.l]
 --> ⊢ HasDerivAt (fun t => (√(‖y x + t • EuclideanSpace.single k 1‖ ^ 2 + a ^ 2))⁻¹) (-(y x).ofLp k * (√(‖y x‖ ^ 2 + a ^ 2))⁻¹ ^ 3) 0
 refine ((d.sqrt (by positivity)).inv (by positivity)).congr_deriv ?_
 --> ⊢ -(2 * inner ℝ (y x + 0 • EuclideanSpace.single k 1) (1 • EuclideanSpace.single k 1) / (2 * √(‖y x + 0 • EuclideanSpace.single k 1‖ ^ 2 + a ^ 2))) / √(‖y x + 0 • EuclideanSpace.single k 1‖ ^ 2 + a ^ 2) ^ 2 = -(y x).ofLp k * (√(‖y x‖ ^ 2 + a ^ 2))⁻¹ ^ 3
 simp [EuclideanSpace.inner_single_right];/-> ⊢ -(2 * (y x).ofLp k / (2 * √(‖y x‖ ^ 2 + a ^ 2))) / √(‖y x‖ ^ 2 + a ^ 2) ^ 2 = -((y x).ofLp k * (√(‖y x‖ ^ 2 + a ^ 2) ^ 3)⁻¹) -/ field_simp
lemma H (t:T u) (h:Y i y) (s:Sm w) (c:Continuous g) (w0:∀x,0≤ w x) (l:0<b)
 (d:∀x (n:Space),‖n‖≤1→ -g x≤∑k,D i k w x*n k) (p:0<a):
 2*b*mean (fun x=>w x*R a y x) u≤K i w u+b^2*mean w u+b*mean g u := by
 have r:=h.r p
 --> r : Sm (R a y)
 rw [←add_zero (2*b*_)]
 --> ⊢ 2 * b * mean (fun x => w x * R a y x) u + 0 ≤ K i w u + b ^ 2 * mean w u + b * mean g u
 have z:=(Is fun k=>ibp t (s.mul (r.mul (h.kk k))) i k).m (-b)
 --> z : I (fun x => -b * ∑ k, (D i k (fun x => w x * (R a y x * (y x).ofLp k)) x * u x ^ 2 + 2 * (w x * (R a y x * (y x).ofLp k)) * u x * D i k u x)) (-b * ∑ k, 0)
 simp only [Finset.sum_const_zero,mul_zero,dm s (r.mul (h.kk _)),dm r (h.kk _),h.dk,h.dr p] at z
 --> z : I (fun x => -b * ∑ x_1, ((D i x_1 w x * (R a y x * (y x).ofLp x_1) + w x * (-(y x).ofLp x_1 * R a y x ^ 3 * (y x).ofLp x_1 + R a y x * 1)) * u x ^ 2 + 2 * (w x * (R a y x * (y x).ofLp x_1)) * u x * D i x_1 u x)) 0
 refine (((t.m (s.mul r).continuous).m _).add z).le (((t.kk i s.continuous).add ((t.m s.continuous).m _)).add ((t.m c).m _)) fun x=>?_
 --> x : X
 --> ⊢ 2 * b * (w x * R a y x * u x ^ 2) + -b * ∑ x_1, ((D i x_1 w x * (R a y x * (y x).ofLp x_1) + w x * (-(y x).ofLp x_1 * R a y x ^ 3 * (y x).ofLp x_1 + R a y x * 1)) * u x ^ 2 + 2 * (w x * (R a y x * (y x).ofLp x_1)) * u x * D i x_1 u x) ≤ w x * G i u x + b ^ 2 * (w x * u x ^ 2) + b * (g x * u x ^ 2)
 have r0:=rp p y x
 --> r0 : 0 < R a y x
 have w1:=w0 x
 --> w1 : 0 ≤ w x
 have A:=mul_le_mul_of_nonneg_left (d x (R a y x•y x) (by simpa [norm_smul,abs_of_pos r0] using r1 p y x)) (show 0≤ b*u x^2 by positivity)
 --> A : b * u x ^ 2 * -g x ≤ b * u x ^ 2 * ∑ k, D i k w x * (R a y x • y x).ofLp k
 have B:0≤ w x*∑k,(D i k u x+b*R a y x*y x k*u x)^2 := by positivity
 have C:=mul_le_mul_of_nonneg_left (rl p y x) (show 0≤ w x*u x^2*(b^2+b*R a y x) by positivity)
 --> C : w x * u x ^ 2 * (b ^ 2 + b * R a y x) * (R a y x ^ 2 * ‖y x‖ ^ 2) ≤ w x * u x ^ 2 * (b ^ 2 + b * R a y x) * 1
 simp only [G,ns,Fin.sum_univ_three,PiLp.smul_apply,smul_eq_mul] at A B C ⊢
 --> A : b * u x ^ 2 * -g x ≤ b * u x ^ 2 * (D i 0 w x * (R a y x * (y x).ofLp 0) + D i 1 w x * (R a y x * (y x).ofLp 1) + D i 2 w x * (R a y x * (y x).ofLp 2))
 --> B : 0 ≤ w x * ((D i 0 u x + b * R a y x * (y x).ofLp 0 * u x) ^ 2 + (D i 1 u x + b * R a y x * (y x).ofLp 1 * u x) ^ 2 + (D i 2 u x + b * R a y x * (y x).ofLp 2 * u x) ^ 2)
 --> C : … * (R a y x ^ 2 * ((y x).ofLp 0 ^ 2 + (y x).ofLp 1 ^ 2 + (y x).ofLp 2 ^ 2)) ≤ …  ⊢ (long)
 linarith
lemma H2 (t:T u) (h:Y i y) (s:Sm w) (c:Continuous g) (w0:∀x,0≤ w x) (l:0<b)
 (d:∀x (n:Space),‖n‖≤1→ -g x≤∑k,D i k w x*n k):
 ∃v,I (fun x=>w x*‖y x‖⁻¹*u x^2) v ∧ 2*b*v≤K i w u+b^2*mean w u+b*mean g u := by
 have B:=fun a (p:0<a)=>(le_div_iff₀' (by positivity)).2 (H t h s c w0 l d p)
 --> B : ∀ (a : ℝ), 0 < a → mean (fun x => w x * R a y x) u ≤ (K i w u + b ^ 2 * mean w u + b * mean g u) / (2 * b)
 simp_rw [←le_div_iff₀' (show 0<2*b by positivity)]
 --> ⊢ ∃ v, I (fun x => w x * ‖y x‖⁻¹ * u x ^ 2) v ∧ v ≤ (K i w u + b ^ 2 * mean w u + b * mean g u) / (2 * b)
 generalize (K i w u+b^2*mean w u+b*mean g u)/(2*b)=C at *
 --> C : ℝ;  B : ∀ (a : ℝ), 0 < a → mean (fun x => w x * R a y x) u ≤ C
 --> ⊢ ∃ v, I (fun x => w x * ‖y x‖⁻¹ * u x ^ 2) v ∧ v ≤ C
 have n a x:0≤ w x*R a y x*u x^2 := by have:=w0 x;unfold R;/-> this : 0 ≤ w x  ⊢ 0 ≤ w x * (√(‖y x‖ ^ 2 + a ^ 2))⁻¹ * u x ^ 2 -/ positivity
 have C0:0≤C := (integral_nonneg (n 1)).trans (B 1 one_pos)
 have n0:0≤ᵐ[volume] fun x=>w x*‖y x‖⁻¹*u x^2 := .of_forall fun x=>by have:=w0 x;dsimp;/-> x : X;  this : 0 ≤ w x  ⊢ 0 ≤ w x * ‖y x‖⁻¹ * u x ^ 2 -/ positivity
 have m:AEStronglyMeasurable (fun x=>w x*‖y x‖⁻¹*u x^2) volume := ((s.continuous.measurable.mul h.s.continuous.measurable.norm.inv).mul (t.s.continuous.measurable.pow_const 2)).aestronglyMeasurable
 have p (j:ℕ):(0:ℝ)<1/(j+1) := by positivity
 have L:∫⁻x,ENNReal.ofReal (w x*‖y x‖⁻¹*u x^2)≤ENNReal.ofReal C := by
  refine le_trans (lintegral_mono fun x=>?_) ((lintegral_liminf_le (u:=atTop) fun j=>((s.mul (h.r (p j))).mul (t.s.pow 2)).continuous.measurable.ennreal_ofReal).trans ?_)
  --> x : X  ⊢ … ≤ liminf (fun i => ENNReal.ofReal (w x * R (1 / (↑i + 1)) y x * u x ^ 2)) atTop
  · by_cases z:‖y x‖=0
    --> z : ‖y x‖ = 0
    · simp [z]
    --> z : ¬‖y x‖ = 0
    have q:=((((tendsto_one_div_add_atTop_nhds_zero_nat (𝕜:=ℝ)).pow 2).const_add (‖y x‖^2)).sqrt)
    --> q : Tendsto (fun x_1 => √(‖y x‖ ^ 2 + (1 / (↑x_1 + 1)) ^ 2)) atTop (𝓝 √(‖y x‖ ^ 2 + 0 ^ 2))
    rw [zero_pow two_ne_zero,add_zero,Real.sqrt_sq (norm_nonneg _)] at q
    --> q : Tendsto (fun x_1 => √(‖y x‖ ^ 2 + (1 / (↑x_1 + 1)) ^ 2)) atTop (𝓝 ‖y x‖)
    exact (ENNReal.tendsto_ofReal (((q.inv₀ z).const_mul (w x)).mul_const (u x^2))).liminf_eq.ge
  --> ⊢ liminf (fun i => ∫⁻ (a : X), ENNReal.ofReal (w a * R (1 / (↑i + 1)) y a * u a ^ 2) ∂volume) atTop ≤ ENNReal.ofReal C
  · refine liminf_le_of_frequently_le' (.of_forall fun j=>?_)
    --> j : ℕ  ⊢ ∫⁻ (a : X), ENNReal.ofReal (w a * R (1 / (↑j + 1)) y a * u a ^ 2) ∂volume ≤ ENNReal.ofReal C
    rw [←ofReal_integral_eq_lintegral_ofReal (t.m (s.mul (h.r (p j))).continuous).i (.of_forall (n _))]
    --> ⊢ ENNReal.ofReal (∫ (x : X), w x * R (1 / (↑j + 1)) y x * u x ^ 2) ≤ ENNReal.ofReal C
    exact ENNReal.ofReal_le_ofReal (B _ (p j))
 refine ⟨_,⟨⟨m,(hasFiniteIntegral_iff_ofReal n0).2 (L.trans_lt ENNReal.ofReal_lt_top)⟩,rfl⟩,?_⟩
 --> ⊢ ∫ (x : X), w x * ‖y x‖⁻¹ * u x ^ 2 ≤ C
 rw [integral_eq_lintegral_of_nonneg_ae n0 m];/-> ⊢ (∫⁻ (a : X), ENNReal.ofReal (w a * ‖y a‖⁻¹ * u a ^ 2)).toReal ≤ C -/ exact ENNReal.toReal_le_of_le_ofReal C0 L
def P (y:X→Space) (u:X→ℝ) := ∫x,‖y x‖⁻¹*u x^2
lemma H3 (t:T u) (h:Y i y) (b:ℝ) (l:0<b:=by norm_num):I (fun x=>‖y x‖⁻¹*u x^2) (P y u) ∧ 2*b*P y u≤K i (fun _=>1) u+b^2*N u := by
 obtain ⟨v,j,e⟩:=H2 (w:=fun _=>1) (g:=fun _=>0) t h contDiff_const continuous_const (by simp) l (by simp [D])
 --> v : ℝ;  j : I (fun x => 1 * ‖y x‖⁻¹ * u x ^ 2) v
 --> e : 2 * b * v ≤ K i (fun x => 1) u + b ^ 2 * mean (fun x => 1) u + b * mean (fun x => 0) u
 simp only [one_mul] at j
 --> j : I (fun x => ‖y x‖⁻¹ * u x ^ 2) v
 rw [P,j.e];/-> ⊢ I (fun x => ‖y x‖⁻¹ * u x ^ 2) v ∧ 2 * b * v ≤ K i (fun x => 1) u + b ^ 2 * N u -/ exact ⟨j,by simpa [mean,N] using e⟩
def cS:Space := !₂[0,0,-0.237]
def cB:Space := !₂[0,0,0.663]
abbrev S := molecule 3 2 nuclei
def U (i:Fin 3) (x:X) := 14*‖x i-cS‖⁻¹+5*‖x i-cB‖⁻¹
def PU (i:Fin 3) (u:X→ℝ) := 14*P (fun x=>x i-cS) u+5*P (fun x=>x i-cB) u
lemma T.uu (t:T u) (i):I (fun x=>U i x*u x^2) (PU i u) :=
 (((H3 t (yc i cS) 1).1.m 14).add ((H3 t (yc i cB) 1).1.m 5)).co fun x=>by unfold U;/-> ⊢ 14 * (‖x i - cS‖⁻¹ * u x ^ 2) + 5 * (‖x i - cB‖⁻¹ * u x ^ 2) = (14 * ‖x i - cS‖⁻¹ + 5 * ‖x i - cB‖⁻¹) * u x ^ 2 -/ ring
lemma ub (t:T u) (i):PU i u≤K i (fun _=>1) u/4+361*N u := by
 unfold PU;/-> ⊢ 14 * P (fun x => x i - cS) u + 5 * P (fun x => x i - cB) u ≤ K i (fun x => 1) u / 4 + 361 * N u -/ linarith [(H3 t (yc i cS) 38).2,(H3 t (yc i cB) 38).2]
def J (i:Fin 3) (x:X) := ∑j,‖x i-x j‖⁻¹
lemma J0 (i x):0≤J i x := by unfold J;/-> ⊢ 0 ≤ ∑ j, ‖x i - x j‖⁻¹ -/ positivity
lemma U0 (i x):0≤U i x := by unfold U;/-> ⊢ 0 ≤ 14 * ‖x i - cS‖⁻¹ + 5 * ‖x i - cB‖⁻¹ -/ positivity
lemma T.j (t:T u) (i):I (fun x=>J i x*u x^2) (mean (J i) u) := by
 refine ⟨?_,rfl⟩
 --> ⊢ Integrable (fun x => J i x * u x ^ 2) volume
 simp only [J,Finset.sum_mul]
 --> ⊢ Integrable (fun x => ∑ i_1, ‖x i - x i_1‖⁻¹ * u x ^ 2) volume
 refine integrable_finset_sum _ fun j _=>?_
 --> j : Fin 3;  x✝ : j ∈ Finset.univ  ⊢ Integrable (fun x => ‖x i - x j‖⁻¹ * u x ^ 2) volume
 by_cases e:j=i
 --> e : j = i
 · simp [e]
 --> e : ¬j = i
 exact (H3 (i:=i) (y:=fun x=>x i-x j) t ⟨by fun_prop,by intros;simp [ee,e];abel⟩ 1).1.i
def en (u:X→ℝ) (x:X) := ∑i,(1/2*G i u x+1/2*(J i x*u x^2)+ -1*(U i x*u x^2))
def En (u:X→ℝ) := ∑i,(1/2*K i (fun _=>1) u+1/2*mean (J i) u+ -1*PU i u)
lemma T.e (t:T u):I (en u) (En u) := Is fun i=>(((t.gg i).m _).add ((t.j i).m _)).add ((t.uu i).m _)
lemma ene (t:T u):S.energy u=En u+nuclearRepulsion nuclei*N u := by
 refine ((t.e.add (t.n.m _)).co fun x=>?_).e
 --> x : X  ⊢ en u x + nuclearRepulsion nuclei * u x ^ 2 = kinetic S.mass u x + S.potential x * u x ^ 2
 simp only [S,molecule];generalize nuclearRepulsion nuclei=c
 --> c : ℝ  ⊢ en u x + c * u x ^ 2 = kinetic (fun x => 1) u x + (coulomb nuclei x + c) * u x ^ 2
 rw [show nuclei=[(14,cS),(5,cB)] from rfl]
 --> ⊢ en u x + c * u x ^ 2 = kinetic (fun x => 1) u x + (coulomb [(14, cS), (5, cB)] x + c) * u x ^ 2
 simp [en,kinetic,coulomb,G,D,ee,J,U,Fin.sum_univ_three,show Finset.Iio (0:Fin 3)=∅ by decide,show Finset.Iio (1:Fin 3)={0} by decide,show Finset.Iio (2:Fin 3)={0,1} by decide,norm_sub_rev]
 ring
def E := nuclearRepulsion nuclei-S.groundEnergy
def q (u:X→ℝ) (x:X) := en u x+E*u x^2
def Q (u:X→ℝ) := En u+E*N u
lemma T.q (t:T u):I (q u) (Q u) := t.e.add (t.n.m _)
lemma st (s:S.IsState u):T u := ⟨s.1,s.2.1⟩
lemma sn (s:S.IsState u):N u=1 := s.2.2.2
lemma qe (s:S.IsState u):Q u=S.energy u-S.groundEnergy := by rw [ene (st s),Q,E,sn s];/-> ⊢ En u + (nuclearRepulsion nuclei - S.groundEnergy) * 1 = En u + nuclearRepulsion nuclei * 1 - S.groundEnergy -/ ring
lemma coer (s:S.IsState u):-1083≤En u ∧ ∑i,PU i u≤En u+2166 := by
 have a:=ub (st s)
 --> a : ∀ (i : Fin 3), PU i u ≤ K i (fun x => 1) u / 4 + 361 * N u
 have b i:0≤ mean (J i) u := integral_nonneg fun x=>mul_nonneg (J0 i x) (sq_nonneg _)
 have c i:0≤K i (fun _=>1) u := integral_nonneg fun x=>mul_nonneg zero_le_one (G0 i u x)
 --> c : ∀ (i : Fin 3), 0 ≤ K i (fun x => 1) u
 simp only [En,Fin.sum_univ_three]
 constructor <;> linarith [a 0,a 1,a 2,b 0,b 1,b 2,c 0,c 1,c 2,sn s]
lemma Q0 (t:T u) (p:Pauli 2 u):0≤Q u := by
 by_cases z:u=0
 --> z : u = 0
 · rw [←t.q.e,z];/-> ⊢ 0 ≤ ∫ (x : X), q 0 x -/ simp [q,en,G,D]
 --> z : ¬u = 0
 obtain ⟨x,z⟩:=Function.ne_iff.1 z
 --> x : X;  z : u x ≠ 0 x
 have n:0<N u := integral_pos_of_integrable_nonneg_nonzero (x:=x) (t.s.continuous.pow 2) t.n.i (fun x=>sq_nonneg _) (pow_ne_zero 2 z)
 obtain ⟨c,e⟩:∃c:ℝ,c^2*N u=1 := ⟨√(N u)⁻¹,by rw [Real.sq_sqrt (by positivity)];/-> ⊢ (N u)⁻¹ * N u = 1 -/ field_simp⟩
 have v:=t.mul (w:=fun _=>c) contDiff_const
 --> v : T fun x => c * u x
 have s:S.IsState (fun x=>c*u x) := ⟨v.s,v.c,fun i j a b x=>by simp [p i j a b x],((t.n.m (c^2)).co fun x=>by ring).e.trans e⟩
 have l:S.groundEnergy≤S.energy _ := csInf_le ⟨-1083+nuclearRepulsion nuclei,by rintro _ ⟨v,h,rfl⟩;rw [ene (st h),sn h];linarith [(coer h).1]⟩ ⟨_,s,rfl⟩
 --> l : S.groundEnergy ≤ S.energy fun x => c * u x
 have m:=v.q.le (t.q.m (c^2)) fun x=>by
  --> z : u x✝ ≠ 0 x✝  ⊢ q (fun x => c * u x) x ≤ c ^ 2 * q u x
  simp only [q,en,G,dm contDiff_const t.s];simp [D,Fin.sum_univ_three];linarith
 --> m : (Q fun x => c * u x) ≤ c ^ 2 * Q u
 rw [qe s] at m
 --> m : (S.energy fun x => c * u x) - S.groundEnergy ≤ c ^ 2 * Q u
 have:0<c^2 := by nlinarith
 nlinarith
def sw:X≃L[ℝ]X := LinearEquiv.toContinuousLinearEquiv (LinearEquiv.funCongrLeft ℝ Space (Equiv.swap 0 1))
lemma swa (x:X):sw x=x∘Equiv.swap 0 1 := rfl
lemma pau (h:∀x,u (sw x)= -u x):Pauli 2 u := by
 intro i j a b x
 --> i j : Fin 3;  a : i ≠ j;  b : ↑i < 2 ↔ ↑j < 2;  x : Fin 3 → Space  ⊢ u (x ∘ ⇑(Equiv.swap i j)) = -u x
 fin_cases i <;> fin_cases j <;> simp at a b
 --> a b : True  ⊢ u (x ∘ ⇑(Equiv.swap ((fun i => i) ⟨0, ⋯⟩) ((fun i => i) ⟨1, ⋯⟩))) = -u x
 · exact h x
 --> a b : True  ⊢ u (x ∘ ⇑(Equiv.swap ((fun i => i) ⟨1, ⋯⟩) ((fun i => i) ⟨0, ⋯⟩))) = -u x
 · rw [Equiv.swap_comm];/-> ⊢ u (x ∘ ⇑(Equiv.swap ((fun i => i) ⟨0, ⋯⟩) ((fun i => i) ⟨1, ⋯⟩))) = -u x -/ exact h x
lemma cv (L:X≃L[ℝ]X) (b:X) (h:I f a):∃c>0,I (fun x=>f (L x+b)) (c*a) := by
 have d:=L.toLinearEquiv.isUnit_det'.ne_zero
 --> d : LinearMap.det ↑↑L ≠ 0
 have m:Measure.map L.toHomeomorph.toMeasurableEquiv volume=_ := Measure.map_linearMap_addHaar_eq_smul_addHaar (volume:Measure X) d
 --> m : Measure.map (⇑L.toHomeomorph.toMeasurableEquiv) volume = ENNReal.ofReal |(LinearMap.det ↑↑L)⁻¹| • volume
 refine ⟨_,abs_pos.2 (inv_ne_zero d),?_,?_⟩
 --> ⊢ Integrable (fun x => f (L x + b)) volume
 · refine (integrable_map_equiv L.toHomeomorph.toMeasurableEquiv (fun x=>f (x+b))).1 ?_
   --> ⊢ Integrable (fun x => f (x + b)) (Measure.map (⇑L.toHomeomorph.toMeasurableEquiv) volume)
   rw [m];/-> ⊢ Integrable (fun x => f (x + b)) (ENNReal.ofReal |(LinearMap.det ↑↑L)⁻¹| • volume) -/ exact (h.i.comp_add_right b).smul_measure ENNReal.ofReal_ne_top
 --> ⊢ ∫ (x : X), f (L x + b) = |(LinearMap.det ↑↑L)⁻¹| * a
 · refine (integral_map_equiv L.toHomeomorph.toMeasurableEquiv (fun x=>f (x+b))).symm.trans ?_
   --> ⊢ ∫ (y : X), f (y + b) ∂Measure.map (⇑L.toHomeomorph.toMeasurableEquiv) volume = |(LinearMap.det ↑↑L)⁻¹| * a
   rw [m,integral_smul_measure,integral_add_right_eq_self,h.e,ENNReal.toReal_ofReal (abs_nonneg _)];/-> ⊢ |(LinearMap.det ↑↑L)⁻¹| • a = |(LinearMap.det ↑↑L)⁻¹| * a -/ rfl
lemma T.af (t:T u) (L:X≃L[ℝ]X) (b:X):T (fun x=>u (L x+b)) :=
 ⟨t.s.comp (L.contDiff.add contDiff_const),t.c.comp_homeomorph (L.toHomeomorph.trans (Homeomorph.addRight b))⟩
lemma da (t:T u) (L:X≃L[ℝ]X) (b:X) (i k x):D i k (fun x=>u (L x+b)) x=fderiv ℝ u (L x+b) (L (ee i k)) :=
 congrArg (· (ee i k)) ((df t.s _).hasFDerivAt.comp x (L.hasFDerivAt.add_const b)).fderiv
lemma Q1 (t:T u) (h:∀x,x∉tsupport u ∨ sw x∉tsupport u):0≤Q u := by
 have v:=t.af sw 0
 --> v : T fun x => u (sw x + 0)
 have d:=da t sw 0
 --> d : ∀ (i k : Fin 3) (x : X), D i k (fun x => u (sw x + 0)) x = (fderiv ℝ u (sw x + 0)) (sw (ee i k))
 obtain ⟨c,p,j⟩:=cv sw 0 t.q
 --> c : ℝ;  p : c > 0;  j : I (fun x => q u (sw x + 0)) (c * Q u)
 simp only [add_zero,D] at v d j
 --> v : T fun x => u (sw x)
 --> d : ∀ (i k : Fin 3) (x : X), (fderiv ℝ (fun x => u (sw x)) x) (ee i k) = (fderiv ℝ u (sw x)) (sw (ee i k))
 --> j : I (fun x => q u (sw x)) (c * Q u)
 have z:T (fun x=>u x-u (sw x)) := ⟨t.s.sub v.s,t.c.sub v.c⟩
 have ss x:sw (sw x)=x := by funext j;/-> j : Fin 3  ⊢ sw (sw x) j = x j -/ simp [swa]
 have se i k:sw (ee i k)=ee (Equiv.swap 0 1 i) k := by
  funext j;/-> j : Fin 3  ⊢ sw (ee i k) j = ee ((Equiv.swap 0 1) i) k j -/ simp [swa,ee,Pi.single_apply,Equiv.swap_apply_eq_iff]
 have A:=Q0 z (pau fun x=>by simp [ss])
 --> A : 0 ≤ Q fun x => u x - u (sw x)
 have B:=z.q.le (t.q.add j) fun x=>by
  --> x : X  ⊢ q (fun x => u x - u (sw x)) x ≤ q u x + q u (sw x)
  simp only [q,en,G,D,fderiv_fun_sub (df t.s x) (df v.s x),ContinuousLinearMap.sub_apply,d,se]
  apply le_of_eq
  rcases h x with h|h <;> simp only [dz h] <;> simp [Fin.sum_univ_three,J,U,swa,show Equiv.swap (0:Fin 3) 1 2=2 by decide] <;> ring
 --> B : (Q fun x => u x - u (sw x)) ≤ Q u + c * Q u
 nlinarith
def rest (i:Fin 3) (u:X→ℝ) (x:X) := q u x+ -(1/2)*G i u x+ -1*(J i x*u x^2)+U i x*u x^2
def Re (i:Fin 3) (u:X→ℝ) := Q u+ -(1/2)*K i (fun _=>1) u+ -1*mean (J i) u+PU i u
lemma T.r (t:T u) (i):I (rest i u) (Re i u) := ((t.q.add ((t.gg i).m _)).add ((t.j i).m _)).add (t.uu i)
lemma three (i:Fin 3):i=0∨i=1∨i=2 := by omega
lemma hvz (t:T u) (i) (p:i=2→Pauli 2 u):0≤Re i u := by
 obtain ⟨M,M0,hM⟩:=t.c.isCompact.isBounded.exists_pos_norm_le
 --> M : ℝ;  M0 : M > 0;  hM : ∀ x ∈ tsupport u, ‖x‖ ≤ M
 obtain ⟨b,hb⟩:=exists_norm_eq Space (show 0≤2*M+1 by positivity)
 --> b : Space;  hb : ‖b‖ = 2 * M + 1
 have key (e:ℝ) (e0:0<e) (e1:e<1):0≤Re i u+e^2/2*K i (fun _=>1) u+3*e*N u := by
  let L:X≃L[ℝ]X := (LinearEquiv.piCongrRight fun j=>LinearEquiv.smulOfNeZero ℝ Space (if j=i then e else 1) (by split_ifs <;> positivity)).toContinuousLinearEquiv
  have La x j:L x j=(if j=i then e else 1)•x j := rfl
  clear_value L
  obtain ⟨B,Ba⟩:∃B:X,∀j,B j=if j=i then b else 0 := ⟨_,fun _=>rfl⟩
  have v:=t.af L B
  --> v : T fun x => u (L x + B)
  have far x (h:L x+B∈tsupport u) j (n:j≠i):1≤ e*(‖x i‖-‖x j‖) := by
   have a:=(norm_le_pi_norm _ i).trans (hM _ h)
   --> a : ‖(L x + B) i‖ ≤ M
   have c:=(norm_le_pi_norm _ j).trans (hM _ h)
   --> c : ‖(L x + B) j‖ ≤ M
   simp [La,Ba,n] at a c
   --> a : ‖e • x i + b‖ ≤ M;  c : ‖x j‖ ≤ M
   have d:=norm_sub_le (e•x i+b) (e•x i)
   --> d : ‖e • x i + b - e • x i‖ ≤ ‖e • x i + b‖ + ‖e • x i‖
   simp [norm_smul,abs_of_pos e0] at d
   --> d : ‖b‖ ≤ ‖e • x i + b‖ + e * ‖x i‖
   nlinarith [norm_nonneg (x j)]
  have A:0≤Q (fun x=>u (L x+B)) := by
   by_cases n:i=2
   --> n : i = 2
   · refine Q0 v (pau fun x=>?_)
     --> x : X  ⊢ u (L (sw x) + B) = -u (L x + B)
     rw [←p n 0 1 (by decide) (by decide)];congr 1;funext j
     --> j : Fin 3  ⊢ (L (sw x) + B) j = ((L x + B) ∘ ⇑(Equiv.swap 0 1)) j
     rcases three j with rfl|rfl|rfl <;> simp [La,Ba,n,swa,Equiv.swap_apply_def]
   --> n : ¬i = 2
   refine Q1 v fun x=>?_
   --> x : X  ⊢ (x ∉ tsupport fun x => u (L x + B)) ∨ sw x ∉ tsupport fun x => u (L x + B)
   have sub:tsupport (fun x=>u (L x+B))⊆(fun x=>L x+B)⁻¹' tsupport u := closure_minimal (fun x h=>subset_tsupport u h) ((isClosed_tsupport u).preimage (by fun_prop))
   by_contra! h
   --> h : (x ∈ tsupport fun x => u (L x + B)) ∧ sw x ∈ tsupport fun x => u (L x + B)  ⊢ False
   have a:=far _ (sub h.1) (1-i) (by omega)
   --> a : 1 ≤ e * (‖x i‖ - ‖x (1 - i)‖)
   have c:=far _ (sub h.2) (1-i) (by omega)
   --> c : 1 ≤ e * (‖sw x i‖ - ‖sw x (1 - i)‖)
   rcases three i with rfl|rfl|rfl <;> simp [swa] at a c n <;> linarith
  obtain ⟨c,c0,j⟩:=cv L B (((t.r i).add ((t.gg i).m (e^2/2))).add (t.n.m (3*e)))
  --> c : ℝ;  c0 : c > 0
  --> j : I (fun x => rest i u (L x + B) + e ^ 2 / 2 * G i u (L x + B) + 3 * e * u (L x + B) ^ 2) (c * (Re i u + e ^ 2 / 2 * K i (fun x => 1) u + 3 * e * N u))
  refine nonneg_of_mul_nonneg_right (A.trans (v.q.le j fun x=>?_)) c0
  --> x : X
  --> ⊢ q (fun x => u (L x + B)) x ≤ rest i u (L x + B) + e ^ 2 / 2 * G i u (L x + B) + 3 * e * u (L x + B) ^ 2
  have le j k:L (ee j k)=(if j=i then e else 1)•ee j k := by
   funext l;rw [La,Pi.smul_apply];/-> l : Fin 3  ⊢ (if l = i then e else 1) • ee j k l = (if j = i then e else 1) • ee j k l -/ by_cases h:l=j <;> simp [ee,h]
  have gg j:G j (fun x=>u (L x+B)) x=(if j=i then e else 1)^2*G j u (L x+B) := by
   simp only [G,da t,le,map_smul,smul_eq_mul,mul_pow,Finset.mul_sum];/-> ⊢ ∑ x_1, (if j = i then e else 1) ^ 2 * (fderiv ℝ u (L x + B)) (ee j x_1) ^ 2 = ∑ i_1, (if j = i then e else 1) ^ 2 * D j i_1 u (L x + B) ^ 2 -/ rfl
  have jj:J i x*u (L x+B)^2≤3*e*u (L x+B)^2 := by
   by_cases h:L x+B∈tsupport u
   swap
   --> h : L x + B ∉ tsupport u
   · simp [dz h]
   --> h : L x + B ∈ tsupport u
   have z j:‖x i-x j‖⁻¹≤ e := by
    by_cases n:j=i
    --> n : j = i
    · simp [n,e0.le]
    --> n : ¬j = i
    rw [←one_div];apply div_le_of_le_mul₀ (norm_nonneg _) e0.le
    --> ⊢ 1 ≤ e * ‖x i - x j‖
    nlinarith [far x h j n,norm_sub_norm_le (x i) (x j)]
   gcongr;rw [J,Fin.sum_univ_three];/-> ⊢ ‖x i - x 0‖⁻¹ + ‖x i - x 1‖⁻¹ + ‖x i - x 2‖⁻¹ ≤ 3 * e -/ linarith [z 0,z 1,z 2]
  have uu:=mul_nonneg (U0 i x) (sq_nonneg (u (L x+B)))
  --> uu : 0 ≤ U i x * u (L x + B) ^ 2
  simp only [rest,q,en,gg]
  have o j (n:j≠i):(L x+B) j=x j := by simp [La,Ba,n]
  generalize L x+B=z at o jj uu ⊢
  --> z : X;  o : ∀ (j : Fin 3), j ≠ i → z j = x j;  jj : J i x * u z ^ 2 ≤ 3 * e * u z ^ 2
  --> uu : 0 ≤ U i x * u z ^ 2
  --> ⊢ ∑ x_1, (1 / 2 * ((if x_1 = i then e else 1) ^ 2 * G x_1 u z) + 1 / 2 * (J x_1 x * u z ^ 2) + -1 * (U x_1 x * u z ^ 2)) + E * u z ^ 2 ≤ ∑ i, (1 / 2 * G i u z + 1 / 2 * (J i z * u z ^ 2) + -1 * (U i z * u z ^ 2)) + E * u z ^ 2 + -(1 / 2) * G i u z + -1 * (J i z * u z ^ 2) + U i z * u z ^ 2 + e ^ 2 / 2 * G i u z + 3 * e * u z ^ 2
  rcases three i with rfl|rfl|rfl <;> simp [Fin.sum_univ_three,J,U,o,norm_sub_rev] at jj uu ⊢ <;> linarith only [jj,uu]
 --> key : ∀ (e : ℝ), 0 < e → e < 1 → 0 ≤ Re i u + e ^ 2 / 2 * K i (fun x => 1) u + 3 * e * N u
 have c:Continuous fun e:ℝ=>Re i u+e^2/2*K i (fun _=>1) u+3*e*N u := by fun_prop
 --> c : Continuous fun e => Re i u + e ^ 2 / 2 * K i (fun x => 1) u + 3 * e * N u
 simpa using ge_of_tendsto (c.continuousWithinAt (s:=Set.Ioi 0) (x:=0)) (mem_of_superset (Ioo_mem_nhdsGT one_pos) fun e h=>key e h.1 h.2)
abbrev W (a:ℝ) (i:Fin 3) := R a (fun x=>x i-cB)
lemma ws (p:0<a) (i):Sm (W a i) := (yc i cB).r p
lemma dw (p:0<a) (j):D j k (W a i) x=if j=i then -(x i-cB) k*W a i x^3 else 0 := by
 split_ifs with h
 --> h : j = i  ⊢ D j k (W a i) x = -(x i - cB).ofLp k * W a i x ^ 3
 · rw [h];/-> ⊢ D i k (W a i) x = -(x i - cB).ofLp k * W a i x ^ 3 -/ exact (yc i cB).dr p
 --> h : ¬j = i  ⊢ D j k (W a i) x = 0
 apply dl (ws p i);/-> ⊢ HasDerivAt (fun t => W a i (x + t • ee j k)) 0 0 -/ simpa [W,R,ee,Ne.symm h] using hasDerivAt_const (0:ℝ) (W a i x)
def bb (w u:X→ℝ) (x:X) := w x*q u x+∑j,∑k,D j k w x*u x*D j k u x/2
def BB (w u:X→ℝ) := ∫x,bb w u x
lemma ex (t:T u) (s:Sm w) (b:ℝ) (x):q (fun x=>(1+b*w x)*u x) x=q u x+2*b*bb w u x+b^2*q (fun x=>w x*u x) x := by
 have d i k:D i k (fun x=>1+b*w x) x=b*D i k w x := by simp [D,fderiv_const_mul (df s x)]
 simp only [bb,q,en,G,dm (contDiff_const.add (contDiff_const.mul s)) t.s,dm s t.s,d,Fin.sum_univ_three];ring
lemma T.v (t:T u) (s:Sm w) (b:ℝ):T (fun x=>(1+b*w x)*u x) := t.mul (contDiff_const.add (contDiff_const.mul s))
lemma T.bb (t:T u) (s:Sm w):I (bb w u) (BB w u) :=
 ⟨((((t.v s 1).q.add ((t.q.add (t.mul s).q).m (-1))).m (1/2)).co fun x=>by rw [ex t s];ring).i,rfl⟩
lemma spk (i) (x:X):spike a ‖x i-cB‖=3*a^2/(4*Real.pi)*W a i x^5 := by unfold spike W R;/-> ⊢ 3 * a ^ 2 / (4 * Real.pi * √(‖x i - cB‖ ^ 2 + a ^ 2) ^ 5) = 3 * a ^ 2 / (4 * Real.pi) * (√(‖(fun x => x i - cB) x‖ ^ 2 + a ^ 2))⁻¹ ^ 5 -/ ring
def rho (a:ℝ) (i:Fin 3) (u:X→ℝ) := mean (fun x=>3*a^2/4*W a i x^5) u
lemma T.rho (t:T u) (p:0<a) (i):I (fun x=>3*a^2/4*W a i x^5*u x^2) (rho a i u) := t.m (continuous_const.mul ((ws p i).continuous.pow 5))
lemma one (h:S.IsState u) (p:0<a) (i):rho a i u≤BB (W a i) u+2203.1+2*Q u := by
 have t:=st h
 --> t : T u
 have s:=ws p i
 --> s : Sm (W a i)
 have c:=s.continuous
 --> c : Continuous (W a i)
 have y:=yc i cB
 --> y : Y i fun x => x i - cB
 have w0 x:0<W a i x := rp p _ x
 have sf:Sm (fun x=>√(W a i x)) := s.sqrt fun x=>(w0 x).ne'
 have A:=hvz (t.mul sf) i (by
  --> ⊢ i = 2 → Pauli 2 fun x => √(W a i x) * u x
  rintro rfl;refine pau fun x=>?_
  --> s : Sm (W a 2);  c : Continuous (W a 2);  y : Y 2 fun x => x 2 - cB;  w0 : ∀ (x : X), 0 < W a 2 x
  --> sf : Sm fun x => √(W a 2 x);  x : X  ⊢ √(W a 2 (sw x)) * u (sw x) = -(√(W a 2 x) * u x)
  rw [swa,h.2.2.1 0 1 (by decide) (by decide)];/-> ⊢ √(W a 2 (x ∘ ⇑(Equiv.swap 0 1))) * -u x = -(√(W a 2 x) * u x) -/ simp [W,R,Equiv.swap_apply_def])
 --> A : 0 ≤ Re i fun x => √(W a i x) * u x
 have rr x:rest i (fun x=>√(W a i x)*u x) x=W a i x*rest i u x := by
  have g j (n:j≠i):G j (fun x=>√(W a i x)*u x) x=W a i x*G j u x := by
   have d k:D j k (fun x=>√(W a i x)) x=0 := by
    apply dl sf;/-> ⊢ HasDerivAt (fun t => √(W a i (x + t • ee j k))) 0 0 -/ simpa [W,R,ee,n.symm] using hasDerivAt_const (0:ℝ) (√(W a i x))
   simp only [G,dm sf t.s,d,zero_mul,zero_add,mul_pow,Real.sq_sqrt (w0 x).le,Finset.mul_sum]
  simp only [rest,q,en,Fin.sum_univ_three,mul_pow,Real.sq_sqrt (w0 x).le]
  rcases three i with rfl|rfl|rfl <;> simp (disch:=decide) only [g] <;> ring
 have d x (n:Space) (l:‖n‖≤1):-(W a i x*W a i x)≤∑k,D i k (W a i) x*n k := by
  have A:W a i x^2*‖x i-cB‖^2≤1 := rl p (fun x=>x i-cB) x
  have B:‖n‖^2≤1 := pow_le_one₀ (norm_nonneg _) l
  have C:0≤∑k,(W a i x*(x i-cB) k-n k)^2 := by positivity
  simp only [dw p,if_true,ns,Fin.sum_univ_three] at A B C ⊢
  --> A : W a i x ^ 2 * ((x i - cB).ofLp 0 ^ 2 + (x i - cB).ofLp 1 ^ 2 + (x i - cB).ofLp 2 ^ 2) ≤ 1
  --> B : n.ofLp 0 ^ 2 + n.ofLp 1 ^ 2 + n.ofLp 2 ^ 2 ≤ 1
  --> C : 0 ≤ (W a i x * (x i - cB).ofLp 0 - n.ofLp 0) ^ 2 + (W a i x * (x i - cB).ofLp 1 - n.ofLp 1) ^ 2 + (W a i x * (x i - cB).ofLp 2 - n.ofLp 2) ^ 2
  --> ⊢ -(W a i x * W a i x) ≤ -(x i - cB).ofLp 0 * W a i x ^ 3 * n.ofLp 0 + -(x i - cB).ofLp 1 * W a i x ^ 3 * n.ofLp 1 + -(x i - cB).ofLp 2 * W a i x ^ 3 * n.ofLp 2
  linear_combination (W a i x^2/2)*(A+B+C)
 have c2:=(s.mul s).continuous
 --> c2 : Continuous fun x => W a i x * W a i x
 have l:(0:ℝ)<14 := by norm_num
 have B:=H t y s c2 (fun x=>(w0 x).le) l d p
 --> B : 2 * 14 * mean (fun x => W a i x * R a (fun x => x i - cB) x) u ≤ K i (W a i) u + 14 ^ 2 * mean (W a i) u + 14 * mean (fun x => W a i x * W a i x) u
 obtain ⟨v,iv,C⟩:=H2 t y s c2 (fun x=>(w0 x).le) l d
 --> v : ℝ;  iv : I (fun x => W a i x * ‖x i - cB‖⁻¹ * u x ^ 2) v
 --> C : 2 * 14 * v ≤ K i (W a i) u + 14 ^ 2 * mean (W a i) u + 14 * mean (fun x => W a i x * W a i x) u
 have s3:=s.mul (s.mul s)
 --> s3 : ContDiff ℝ ↑⊤ fun x => W a i x * (W a i x * W a i x)
 have z:=(Is fun k=>ibp t (s3.mul (y.kk k)) i k).m (1/4)
 --> z : I (fun x => 1 / 4 * ∑ k, (D i k (fun x => W a i x * (W a i x * W a i x) * (x i - cB).ofLp k) x * u x ^ 2 + 2 * (W a i x * (W a i x * W a i x) * (x i - cB).ofLp k) * u x * D i k u x)) (1 / 4 * ∑ k, 0)
 simp only [Finset.sum_const_zero,dm s3 (y.kk _),dm s (s.mul s),dm s s,y.dk,dw p,if_true] at z
 --> z : I (fun x => 1 / 4 * ∑ x_1, (((-(x i - cB).ofLp x_1 * W a i x ^ 3 * (W a i x * W a i x) + W a i x * (-(x i - cB).ofLp x_1 * W a i x ^ 3 * W a i x + W a i x * (-(x i - cB).ofLp x_1 * W a i x ^ 3))) * (x i - cB).ofLp x_1 + W a i x * (W a i x * W a i x) * 1) * u x ^ 2 + 2 * (W a i x * (W a i x * W a i x) * (x i - cB).ofLp x_1) * u x * D i x_1 u x)) (1 / 4 * 0)
 have hs:=H3 t (yc i cS) 38
 --> hs : I (fun x => ‖x i - cS‖⁻¹ * u x ^ 2) (P (fun x => x i - cS) u) ∧ 2 * 38 * P (fun x => x i - cS) u ≤ K i (fun x => 1) u + 38 ^ 2 * N u
 have F:=(((t.rho p i).add ((t.mul sf).r i)).add ((t.kk i c).m (1/2))).le ((((t.bb s).add z).add (iv.m 5)).add (((t.m c).add hs.1).m (140/9))) fun x=>by
  --> x : X  ⊢ (long)
  have e:W a i x^2*(‖x i-cB‖^2+a^2)=1 := re p (fun x=>x i-cB) x
  have w:=w0 x
  --> w : 0 < W a i x  ⊢ (long)
  have tr:0.9*W a i x*‖x i-cS‖⁻¹≤W a i x+‖x i-cS‖⁻¹ := by
   have n:‖cB-cS‖^2=0.81 := by rw [ns];simp [cB,cS];/-> ⊢ (0.663 + 0.237) ^ 2 = 0.81 -/ norm_num
   have m:=norm_sub_le (x i-cS) (x i-cB)
   --> m : ‖x i - cS - (x i - cB)‖ ≤ ‖x i - cS‖ + ‖x i - cB‖
   rw [sub_sub_sub_cancel_left] at m
   --> m : ‖cB - cS‖ ≤ ‖x i - cS‖ + ‖x i - cB‖
   have o:0.9≤‖cB-cS‖ := by nlinarith only [n,norm_nonneg (cB-cS)]
   have r:W a i x*‖x i-cB‖≤1 := r1 p (fun x=>x i-cB) x
   have k:‖x i-cS‖*‖x i-cS‖⁻¹≤1 := mul_inv_le_one
   linear_combination (W a i x*‖x i-cS‖⁻¹)*(m+o)+‖x i-cS‖⁻¹*r+W a i x*k
  have b:bb (W a i) u x=W a i x*q u x+∑k,D i k (W a i) x*u x*D i k u x/2 := by
   rw [bb,Fintype.sum_eq_single i];intro j n;/-> j : Fin 3;  n : j ≠ i  ⊢ ∑ k, D j k (W a i) x * u x * D j k u x / 2 = 0 -/ simp [dw p,n]
  rw [rr,b];simp only [rest,U,dw p,if_true,Fin.sum_univ_three]
  rw [ns] at e
  --> e : W a i x ^ 2 * ((x i - cB).ofLp 0 ^ 2 + (x i - cB).ofLp 1 ^ 2 + (x i - cB).ofLp 2 ^ 2 + a ^ 2) = 1
  --> ⊢ (long)
  linear_combination (140/9*u x^2)*tr+(W a i x*u x^2)*J0 i x+(3/4*W a i x^3*u x^2)*e
 --> F : (rho a i u + Re i fun x => √(W a i x) * u x) + 1 / 2 * K i (W a i) u ≤ BB (W a i) u + 1 / 4 * 0 + 5 * v + 140 / 9 * (mean (W a i) u + P (fun x => x i - cS) u)
 have V:=((t.m c).m (511/9)).le ((t.m c2).add (t.n.m ((511/18)^2))) fun x=>by linarith [sq_nonneg ((W a i x-511/18)*u x)]
 --> V : 511 / 9 * mean (W a i) u ≤ mean (fun x => W a i x * W a i x) u + (511 / 18) ^ 2 * N u
 have Z:=hvz t i fun _=>h.2.2.1
 --> Z : 0 ≤ Re i u
 have j:0≤ mean (J i) u := integral_nonneg fun x=>mul_nonneg (J0 i x) (sq_nonneg _)
 unfold Re at Z
 --> Z : 0 ≤ Q u + -(1 / 2) * K i (fun x => 1) u + -1 * mean (J i) u + PU i u
 linarith [hs.2,ub t i,sn h,Q0 t h.2.2.1]
lemma small (s:Sm w) (sy:∀x,w (sw x)=w x) (M L:ℝ) (m:∀x,|w x|≤M) (l:∀i k x,|D i k w x|≤L):
 ∃e>0,∀u,S.IsState u→Q u≤ e→BB w u≤0.01 := by
 obtain ⟨C,hC⟩:∃C,∀u,S.IsState u→Q u≤1→Q (fun x=>w x*u x)≤C := by
  refine ⟨2*M^2*(2168-2*E)+(9*L^2+|E| *M^2),fun u h o=>?_⟩
  --> u : (Fin 3 → Space) → ℝ;  h : S.IsState u;  o : Q u ≤ 1
  --> ⊢ (Q fun x => w x * u x) ≤ 2 * M ^ 2 * (2168 - 2 * E) + (9 * L ^ 2 + |E| * M ^ 2)
  have t:=st h
  --> t : T u
  have A:=(t.mul s).q.le (((t.e.add (Is t.uu)).m (2*M^2)).add (t.n.m (9*L^2+|E| *M^2))) fun x=>by
   --> x : X
   --> ⊢ q (fun x => w x * u x) x ≤ 2 * M ^ 2 * (en u x + ∑ k, U k x * u x ^ 2) + (9 * L ^ 2 + |E| * M ^ 2) * u x ^ 2
   have m2:w x^2≤M^2 := sq_le_sq.2 ((m x).trans (le_abs_self _))
   have d i k:D i k (fun x=>w x*u x) x^2≤2*M^2*D i k u x^2+2*L^2*u x^2 := by
    have l2:=sq_le_sq.2 ((l i k x).trans (le_abs_self _))
    --> l2 : D i k w x ^ 2 ≤ L ^ 2
    rw [dm s t.s]
    --> ⊢ (D i k w x * u x + w x * D i k u x) ^ 2 ≤ 2 * M ^ 2 * D i k u x ^ 2 + 2 * L ^ 2 * u x ^ 2
    linear_combination (2*u x^2)*l2+(2*D i k u x^2)*m2+sq_nonneg (D i k w x*u x-w x*D i k u x)
   have g i:G i (fun x=>w x*u x) x+(J i x-2*U i x)*(w x*u x)^2≤2*M^2*(G i u x+J i x*u x^2)+6*L^2*u x^2 := by
    have j:=J0 i x
    --> j : 0 ≤ J i x
    simp only [G,Fin.sum_univ_three]
    --> ⊢ D i 0 (fun x => w x * u x) x ^ 2 + D i 1 (fun x => w x * u x) x ^ 2 + D i 2 (fun x => w x * u x) x ^ 2 + … ≤ 2 * M ^ 2 * (D i 0 u x ^ 2 + D i 1 u x ^ 2 + D i 2 u x ^ 2 + J i x * u x ^ 2) + 6 * L ^ 2 * u x ^ 2
    linear_combination d i 0+d i 1+d i 2+(J i x*u x^2)*m2+(M^2*u x^2)*j+(2*(w x*u x)^2)*U0 i x
   simp only [q,en,Fin.sum_univ_three]
   linear_combination (g 0+g 1+g 2)/2+(|E| *u x^2)*m2+(w x*u x)^2*le_abs_self E
  --> A : (Q fun x => w x * u x) ≤ 2 * M ^ 2 * (En u + ∑ k, PU k u) + (9 * L ^ 2 + |E| * M ^ 2) * N u
  rw [Q] at o;rw [sn h] at A o
  --> o : En u + E * 1 ≤ 1
  --> A : (Q fun x => w x * u x) ≤ 2 * M ^ 2 * (En u + ∑ k, PU k u) + (9 * L ^ 2 + |E| * M ^ 2) * 1
  linear_combination A+(2*M^2)*(coer h).2+(4*M^2)*o
 obtain ⟨b,b0,hb⟩:=exists_pos_mul_lt (show (0:ℝ)<0.01 by norm_num) C
 --> b : ℝ;  b0 : 0 < b;  hb : C * b < 1e-2
 refine ⟨min 1 (b/100),by positivity,fun u h o=>?_⟩
 --> u : (Fin 3 → Space) → ℝ;  h : S.IsState u;  o : Q u ≤ min 1 (b / 100)
 rw [le_min_iff] at o
 --> o : Q u ≤ 1 ∧ Q u ≤ b / 100
 have t:=st h
 --> t : T u
 have A:=Q0 (t.v s (-b)) (pau fun x=>by rw [sy,swa,h.2.2.1 0 1 (by decide) (by decide)];/-> x : X  ⊢ (1 + -b * w x) * -u x = -((1 + -b * w x) * u x) -/ ring)
 --> A : 0 ≤ Q fun x => (1 + -b * w x) * u x
 have B:=(t.v s (-b)).q.le ((t.q.add ((t.bb s).m _)).add ((t.mul s).q.m _)) fun x=>(ex t s _ x).le
 --> B : (Q fun x => (1 + -b * w x) * u x) ≤ Q u + 2 * -b * BB w u + (-b) ^ 2 * Q fun x => w x * u x
 apply le_of_mul_le_mul_left _ b0
 --> ⊢ b * BB w u ≤ b * 1e-2
 linear_combination (A+B+o.2+b^2*hC u h o.1+b*hb.le)/2
lemma near (p:0<a):∃e>0,∀u,S.IsState u→Q u≤ e→mean (spinSum 2 fun y=>spike a ‖y-cB‖) u∈Set.Icc (-701.3) 1402.6 := by
 have w0 i x:0<W a i x := rp p _ x
 have m i x:|W a i x|≤ a⁻¹ := by
  rw [abs_of_pos (w0 i x)];/-> ⊢ W a i x ≤ a⁻¹ -/ exact inv_anti₀ p (Real.le_sqrt_of_sq_le (le_add_of_nonneg_left (sq_nonneg _)))
 have l i j k x:|D j k (W a i) x|≤ a⁻¹^2 := by
  rw [dw p];split_ifs
  swap
  --> h✝ : ¬j = i  ⊢ |0| ≤ a⁻¹ ^ 2
  · simp [sq_nonneg]
  --> h✝ : j = i  ⊢ |-(x i - cB).ofLp k * W a i x ^ 3| ≤ a⁻¹ ^ 2
  have w:=w0 i x
  --> w : 0 < W a i x
  have A:|(x i-cB) k|≤‖x i-cB‖ := PiLp.norm_apply_le (x i-cB) k
  have r:W a i x*‖x i-cB‖≤1 := r1 p (fun x=>x i-cB) x
  have B:=sq_le_sq.2 ((m i x).trans (le_abs_self _))
  --> B : W a i x ^ 2 ≤ a⁻¹ ^ 2
  rw [abs_mul,abs_neg,abs_pow,abs_of_pos w]
  --> ⊢ |(x i - cB).ofLp k| * W a i x ^ 3 ≤ a⁻¹ ^ 2
  linear_combination W a i x^3*A+W a i x^2*r+B
 have s:=ws p
 --> s : ∀ (i : Fin 3), Sm (W a i)
 have d j k x:D j k (fun x=>W a 0 x+W a 1 x) x=D j k (W a 0) x+D j k (W a 1) x := by simp [D,fderiv_fun_add (df (s 0) x) (df (s 1) x)]
 obtain ⟨e,e0,A⟩:=small (s 2) (fun x=>by simp [W,R,swa,Equiv.swap_apply_def]) _ _ (m 2) (l 2)
 --> e : ℝ;  e0 : e > 0;  A : ∀ (u : (Fin 3 → Space) → ℝ), S.IsState u → Q u ≤ e → BB (W a 2) u ≤ 1e-2
 obtain ⟨f,f0,B⟩:=small ((s 0).add (s 1)) (fun x=>by simp [W,R,swa,add_comm]) _ (a⁻¹^2+a⁻¹^2) (fun x=>(abs_add_le _ _).trans (add_le_add (m 0 x) (m 1 x))) (fun j k x=>by rw [d];/-> j k : Fin 3;  x : X  ⊢ |D j k (W a 0) x + D j k (W a 1) x| ≤ a⁻¹ ^ 2 + a⁻¹ ^ 2 -/ exact (abs_add_le _ _).trans (add_le_add (l ..) (l ..)))
 --> f : ℝ;  f0 : f > 0
 --> B : ∀ (u : (Fin 3 → Space) → ℝ), S.IsState u → Q u ≤ f → BB (fun x => W a 0 x + W a 1 x) u ≤ 1e-2
 refine ⟨min 0.01 (min e f),by positivity,fun u h o=>?_⟩
 --> u : (Fin 3 → Space) → ℝ;  h : S.IsState u;  o : Q u ≤ min 1e-2 (min e f)
 simp only [le_min_iff] at o
 --> o : Q u ≤ 1e-2 ∧ Q u ≤ e ∧ Q u ≤ f
 have t:=st h
 --> t : T u
 have C:=((t.bb (s 0)).add (t.bb (s 1))).le (t.bb ((s 0).add (s 1))) fun x=>by simp only [bb,d,Fin.sum_univ_three];/-> x : X  ⊢ (long) -/ linarith
 --> C : BB (W a 0) u + BB (W a 1) u ≤ BB (fun x => W a 0 x + W a 1 x) u
 have r:=t.rho p
 --> r : ∀ (i : Fin 3), I (fun x => 3 * a ^ 2 / 4 * W a i x ^ 5 * u x ^ 2) (rho a i u)
 have z:mean (spinSum 2 fun y=>spike a ‖y-cB‖) u=Real.pi⁻¹*(rho a 0 u+rho a 1 u+ -1*rho a 2 u) := by
  refine (((((r 0).add (r 1)).add ((r 2).m _)).m _).co fun x=>?_).e
  --> x : X
  --> ⊢ Real.pi⁻¹ * (3 * a ^ 2 / 4 * W a 0 x ^ 5 * u x ^ 2 + 3 * a ^ 2 / 4 * W a 1 x ^ 5 * u x ^ 2 + -1 * (3 * a ^ 2 / 4 * W a 2 x ^ 5 * u x ^ 2)) = spinSum 2 (fun y => spike a ‖y - cB‖) x * u x ^ 2
  simp [spinSum,Fin.sum_univ_three,spk];/-> ⊢ Real.pi⁻¹ * (… + -…) = (3 * a ^ 2 / (4 * Real.pi) * W a 0 x ^ 5 + 3 * a ^ 2 / (4 * Real.pi) * W a 1 x ^ 5 + -(3 * a ^ 2 / (4 * Real.pi) * W a 2 x ^ 5)) * u x ^ 2 -/ ring
 have n i:0≤ rho a i u := integral_nonneg fun x=>by have:=w0 i x;dsimp;/-> i : Fin 3;  x : Fin 3 → Space;  this : 0 < W a i x  ⊢ 0 ≤ 3 * a ^ 2 / 4 * W a i x ^ 5 * u x ^ 2 -/ positivity
 rw [z,Set.mem_Icc,le_inv_mul_iff₀ Real.pi_pos,inv_mul_le_iff₀ Real.pi_pos]
 --> ⊢ Real.pi * -701.3 ≤ rho a 0 u + rho a 1 u + -1 * rho a 2 u ∧ rho a 0 u + rho a 1 u + -1 * rho a 2 u ≤ Real.pi * 1402.6
 constructor <;> linarith [n 0,n 1,n 2,one h p 0,one h p 1,one h p 2,A u h o.2.1,B u h o.2.2,o.1,Real.pi_gt_d6]
lemma sup (s:Set ℝ) (l:a∈s) (h:∀x∈s,x≤ b):sSup s∈Set.Icc a b := ⟨le_csSup ⟨b,h⟩ l,csSup_le ⟨a,l⟩ h⟩
lemma gv (p:0<a):S.groundValue (mean (spinSum 2 fun y=>spike a ‖y-cB‖))∈Set.Icc (-701.3) 1402.6 := by
 by_cases n:∃u,S.IsState u
 --> n : ∃ u, S.IsState u
 · obtain ⟨e,e0,h⟩:=near p
   --> e : ℝ;  e0 : e > 0
   --> h : ∀ (u : (Fin 3 → Space) → ℝ), S.IsState u → Q u ≤ e → mean (spinSum 2 fun y => spike a ‖y - cB‖) u ∈ Set.Icc (-701.3) 1402.6
   refine sup _ ⟨e,e0,fun u s l=>(h u s (by linarith [qe s])).1⟩ ?_
   --> ⊢ ∀ x ∈ {a_1 | ∃ ε > 0, ∀ (ψ : (Fin 3 → Space) → ℝ), S.IsState ψ → S.energy ψ ≤ S.groundEnergy + ε → a_1 ≤ mean … ψ}, x ≤ 1402.6
   rintro c ⟨f,f0,k⟩
   --> c f : ℝ;  f0 : f > 0
   --> k : ∀ (ψ : (Fin 3 → Space) → ℝ), S.IsState ψ → S.energy ψ ≤ S.groundEnergy + f → c ≤ mean (spinSum 2 fun y => spike a ‖y - cB‖) ψ
   --> ⊢ c ≤ 1402.6
   obtain ⟨_,⟨u,s,rfl⟩,l⟩:=Real.lt_sInf_add_pos (Set.Nonempty.image S.energy (s:={u|S.IsState u}) n) (lt_min e0 f0)
   --> u : (Fin 3 → Space) → ℝ;  s : u ∈ {u | S.IsState u}
   --> l : S.energy u < sInf (S.energy '' {u | S.IsState u}) + min e f
   change _<S.groundEnergy+_ at l
   --> l : S.energy u < S.groundEnergy + min e f
   exact (k u s (by linarith [min_le_right e f])).trans (h u s (by linarith [qe s,min_le_left e f])).2
 --> n : ¬∃ u, S.IsState u
 · have e:∃e:ℝ,0<e := ⟨1,one_pos⟩
   simp [Particles.groundValue,not_exists.1 n,e];/-> ⊢ 0 ≤ 701.3 ∧ 0 ≤ 1402.6 -/ norm_num
lemma fin:quantity∈Set.Icc (-701.3) 1402.6 := by
 have e:∀ᶠa:ℝ in 𝓝[>]0,0<a := self_mem_nhdsWithin
 rw [quantity,Particles.singularMean,liminf_eq]
 --> ⊢ sSup {a | ∀ᶠ (n : ℝ) in 𝓝[>] 0, a ≤ (molecule 3 2 nuclei).groundValue (mean (spinSum 2 fun y => spike n ‖y - !₂[0, 0, 0.663]‖))} ∈ Set.Icc (-701.3) 1402.6
 refine sup _ (e.mono fun a p=>(gv p).1) fun c h=>?_
 --> c : ℝ
 --> h : c ∈ {a | ∀ᶠ (n : ℝ) in 𝓝[>] 0, a ≤ (molecule 3 2 nuclei).groundValue (mean (spinSum 2 fun y => spike n ‖y - !₂[0, 0, 0.663]‖))}
 --> ⊢ c ≤ 1402.6
 obtain ⟨a,p,l⟩:=(e.and h).exists
 --> a : ℝ;  p : 0 < a
 --> l : c ≤ (molecule 3 2 nuclei).groundValue (mean (spinSum 2 fun y => spike a ‖y - !₂[0, 0, 0.663]‖))
 exact l.trans (gv p).2
theorem main : Facts → Claim (-701.3) ∧ ¬Claim (1402.61) :=
 fun _=>⟨fin.1,fun h=>by unfold Claim at h;/-> h : 1402.61 ≤ quantity  ⊢ False -/ linarith [fin.2]⟩
```
